# The shift of B₂NH₂⁺ in a plasma: bounds proved in Lean

## Problem

I want rigorous lower and upper bounds on the change in the ground-state energy of the ion B₂NH₂⁺ (SMILES [B+]=NB) in a distorted geometry when it is put in a plasma, in hartree. Between every two charges, 1/r becomes exp(−μr)/r, as in Debye's theory, with μ = 0.041 per bohr. The change is the energy with this screening minus that without it. Otherwise the Hamiltonian is the nonrelativistic Coulomb one, with fixed point nuclei, and the energy includes their repulsion. The Lean file below gives their positions in bohr.

## Result

The exact value is between -11.206527 and 2.43950001.

## The claim in Lean 4

```lean
import Mathlib

open MeasureTheory

abbrev Space := EuclideanSpace ℝ (Fin 3)

/-- `N` quantum particles: their masses, their potential energy, and a condition on their wave function. -/
structure Particles (N : ℕ) where
  mass : Fin N → ℝ
  potential : (Fin N → Space) → ℝ
  Allowed : ((Fin N → Space) → ℝ) → Prop

def Particles.IsState {N : ℕ} (S : Particles N) (ψ : (Fin N → Space) → ℝ) : Prop :=
  ContDiff ℝ (⊤ : ℕ∞) ψ ∧ HasCompactSupport ψ ∧ S.Allowed ψ ∧ ∫ x, ψ x ^ 2 = 1

noncomputable def kinetic {N : ℕ} (mass : Fin N → ℝ) (ψ : (Fin N → Space) → ℝ)
    (x : Fin N → Space) : ℝ :=
  ∑ i, ∑ k, fderiv ℝ ψ x (Pi.single i (EuclideanSpace.single k 1)) ^ 2 / (2 * mass i)

noncomputable def Particles.energy {N : ℕ} (S : Particles N) (ψ : (Fin N → Space) → ℝ) : ℝ :=
  ∫ x, (kinetic S.mass ψ x + S.potential x * ψ x ^ 2)

noncomputable def Particles.groundEnergy {N : ℕ} (S : Particles N) : ℝ :=
  sInf (S.energy '' {ψ | S.IsState ψ})

/-- The Pauli principle for electrons, of which the first `up` have spin up and the rest spin down. -/
def Pauli {N : ℕ} (up : ℕ) (ψ : (Fin N → Space) → ℝ) : Prop :=
  ∀ i j : Fin N, i ≠ j → (i.val < up ↔ j.val < up) → ∀ x, ψ (x ∘ Equiv.swap i j) = -ψ x

/-- The Coulomb energy of electrons at `x`, among nuclei given as (charge, position). -/
noncomputable def coulomb {N : ℕ} (nuclei : List (ℝ × Space)) (x : Fin N → Space) : ℝ :=
  ∑ i, ((∑ j ∈ Finset.Iio i, 1 / ‖x i - x j‖) - (nuclei.map fun n => n.1 / ‖x i - n.2‖).sum)

/-- The Coulomb repulsion of the nuclei, with each pair counted once. -/
noncomputable def nuclearRepulsion : List (ℝ × Space) → ℝ
  | [] => 0
  | n :: rest => (rest.map fun m => n.1 * m.1 / ‖n.2 - m.2‖).sum + nuclearRepulsion rest

/-- `N` electrons, `up` of them with spin up, among fixed nuclei. -/
noncomputable def molecule (N up : ℕ) (nuclei : List (ℝ × Space)) : Particles N where
  mass _ := 1
  potential x := coulomb nuclei x + nuclearRepulsion nuclei
  Allowed := Pauli up

/-- The same particles, with a further condition on their wave function. -/
def Particles.restrict {N : ℕ} (S : Particles N) (P : ((Fin N → Space) → ℝ) → Prop) : Particles N :=
  { S with Allowed := fun ψ => S.Allowed ψ ∧ P ψ }

/-- The same particles, with `V` added to their potential energy. -/
def Particles.perturb {N : ℕ} (S : Particles N) (V : (Fin N → Space) → ℝ) : Particles N :=
  { S with potential := fun x => S.potential x + V x }

/-- The energy levels, by the min-max principle. They are counted from 0, with multiplicity. -/
noncomputable def Particles.level {N : ℕ} (S : Particles N) (k : ℕ) : ℝ :=
  sInf {E | ∃ ψ : Fin (k + 1) → (Fin N → Space) → ℝ, ∀ c : Fin (k + 1) → ℝ, ∑ a, c a ^ 2 = 1 →
    S.IsState (∑ a, c a • ψ a) ∧ S.energy (∑ a, c a • ψ a) ≤ E}

noncomputable def mean {N : ℕ} (f ψ : (Fin N → Space) → ℝ) : ℝ :=
  ∫ x, f x * ψ x ^ 2

/-- The value of `A` in the ground state, or its least value if there are several: the lower limit of
`A ψ` as the energy of `ψ` tends to the lowest. -/
noncomputable def Particles.groundValue {N : ℕ} (S : Particles N) (A : ((Fin N → Space) → ℝ) → ℝ) : ℝ :=
  sSup {a | ∃ ε > 0, ∀ ψ, S.IsState ψ → S.energy ψ ≤ S.groundEnergy + ε → a ≤ A ψ}

/-- The repulsion of the nuclei, if two unit charges a distance `r` apart have the energy `v r`. -/
noncomputable def screenedRepulsion (v : ℝ → ℝ) : List (ℝ × Space) → ℝ
  | [] => 0
  | n :: rest => (rest.map fun m => n.1 * m.1 * v ‖n.2 - m.2‖).sum + screenedRepulsion v rest

/-- `molecule`, with `v r` in place of every `1 / r`. -/
noncomputable def screened (v : ℝ → ℝ) (N up : ℕ) (nuclei : List (ℝ × Space)) : Particles N where
  mass _ := 1
  potential x := screenedRepulsion v nuclei +
    ∑ i, ((∑ j ∈ Finset.Iio i, v ‖x i - x j‖) - (nuclei.map fun n => n.1 * v ‖x i - n.2‖).sum)
  Allowed := Pauli up

noncomputable def nuclei : List (ℝ × Space) :=
  [(5, !₂[-0.005, -0.093, -3.184]), (7, !₂[-0.005, 0.108, -0.535]), (5, !₂[0.074, -0.074, 2.57]),
   (1, !₂[-0.164, -1.862, 3.509]), (1, !₂[-0.142, 1.94, 3.308])]

noncomputable def quantity : ℝ :=
  (screened (fun r => Real.exp (-0.041 * r) / r) 18 9 nuclei).groundEnergy -
    (molecule 18 9 nuclei).groundEnergy

def Claim (bound : ℝ) : Prop :=
  bound ≤ quantity
```

No numerical facts are assumed, so `Facts` below is just `True`.

## Proof

Comments that start with `-->` or `/->` are Lean's own output: what is new in the first goal and its hypotheses before the next tactic, apart from very long entries. In them, … is a subterm that hasn't changed since that goal or hypothesis was last shown.

```lean
open Finset Real
noncomputable section
section
variable {ι : Type} [Fintype ι]
def PD (A : ι → ι → ℝ) := ∀ q : ι → ℝ, 0 ≤ ∑ i, ∑ j, q i*q j*A i j
lemma pexp (A : ι → ι → ℝ) (s : ∀ i j, A i j=A j i) (h : PD A) : PD fun i j => exp (A i j) := …  -- left out, as it's proved elsewhere
lemma sch (d : ι → ι → ℝ) (a : ι → ℝ) (s : ∀ i j, d i j=d j i)
    (h : PD fun i j => a i+a j+d i j) : PD fun i j => exp (d i j) := by
  intro q
  --> q : ι → ℝ  ⊢ 0 ≤ ∑ i, ∑ j, q i * q j * (fun i j => rexp (d i j)) i j
  refine (pexp _ (fun i j => by rw [s i j]; ring) h (fun i => q i/exp (a i))).trans_eq ?_
  --> ⊢ ∑ i, ∑ j, q i / rexp (a i) * (q j / rexp (a j)) * (fun i j => rexp (a i + a j + d i j)) i j = …
  refine sum_congr rfl fun i _ => sum_congr rfl fun j _ => ?_
  --> i : ι;  x✝¹ : i ∈ univ;  j : ι;  x✝ : j ∈ univ
  --> ⊢ q i / rexp (a i) * (q j / rexp (a j)) * (fun i j => rexp (a i + a j + d i j)) i j = q i * q j * (fun i j => rexp (d i j)) i j
  simp only [exp_add]; /-> ⊢ q i / rexp (a i) * (q j / rexp (a j)) * (rexp (a i) * rexp (a j) * rexp (d i j)) = q i * q j * rexp (d i j) -/ field_simp
lemma gau (x : ι → Space) (t : ℝ) : PD fun i j => exp (-(‖x i-x j‖*t)^2) := …  -- left out, as it's proved elsewhere
def G (t : ℝ) := (1-exp (-t^2))/t^2
lemma G0 (t) : 0 ≤ G t := div_nonneg (by simp [sq_nonneg]) (sq_nonneg _)
lemma Gi : Integrable G := by
  refine (integrable_inv_one_add_sq.const_mul 2).mono' (Measurable.aestronglyMeasurable (by unfold G; fun_prop)) (.of_forall fun t => ?_)
  rw [norm_of_nonneg (G0 t), G]
  by_cases h : t=0
  · simp [h]
  rw [← div_eq_mul_inv, div_le_div_iff₀ (by positivity) (by positivity)]
  nlinarith [add_one_le_exp (-t^2), mul_nonneg (exp_pos (-t^2)).le (sq_nonneg t)]
lemma cnd (x : ι → Space) (q : ι → ℝ) (h : ∑ i, q i=0) : ∑ i, ∑ j, q i*q j*‖x i-x j‖ ≤ 0 := …  -- left out, as it's proved elsewhere
lemma lap (x : ι → Space) (t : ℝ) (ht : 0≤t) : PD fun i j => exp (-‖x i-x j‖*t) := by
  apply sch _ (fun i => ‖x i‖*t) (fun i j => by rw [norm_sub_rev])
  --> ⊢ PD fun i j => ‖x i‖ * t + ‖x j‖ * t + -‖x i - x j‖ * t
  intro q
  --> q : ι → ℝ  ⊢ 0 ≤ ∑ i, ∑ j, q i * q j * (fun i j => ‖x i‖ * t + ‖x j‖ * t + -‖x i - x j‖ * t) i j
  have h := cnd (fun o : Option ι => o.elim 0 x) (fun o => o.elim (-∑ i, q i) q) (by simp [Fintype.sum_option])
  --> h : ∑ i, ∑ j, i.elim (-∑ i, q i) q * j.elim (-∑ i, q i) q * ‖i.elim 0 x - j.elim 0 x‖ ≤ 0
  simp [Fintype.sum_option, sum_add_distrib] at h
  --> h : ∑ i, ∑ i_1, q i * q i_1 * ‖x i - x i_1‖ ≤ ∑ x_1, (∑ i, q i) * q x_1 * ‖x x_1‖ + ∑ i, (q i * ∑ i, q i) * ‖x i‖
  have e (i j) : q i*q j*(‖x i‖*t+‖x j‖*t+ -‖x i-x j‖*t) = t*(q i*q j*‖x i‖+q i*q j*‖x j‖-q i*q j*‖x i-x j‖) := by ring
  simp only [e, ← mul_sum]
  --> ⊢ 0 ≤ t * ∑ i, ∑ i_1, (q i * q i_1 * ‖x i‖ + q i * q i_1 * ‖x i_1‖ - q i * q i_1 * ‖x i - x i_1‖)
  apply mul_nonneg ht
  --> ⊢ 0 ≤ ∑ i, ∑ i_1, (q i * q i_1 * ‖x i‖ + q i * q i_1 * ‖x i_1‖ - q i * q i_1 * ‖x i - x i_1‖)
  simp only [sum_add_distrib, sum_sub_distrib]
  --> ⊢ 0 ≤ ∑ x_1, ∑ x_2, q x_1 * q x_2 * ‖x x_1‖ + ∑ x_1, ∑ x_2, q x_1 * q x_2 * ‖x x_2‖ - ∑ x_1, ∑ x_2, q x_1 * q x_2 * ‖x x_1 - x x_2‖
  rw [sum_comm (f:=fun i j => q i*q j*‖x j‖)]
  --> ⊢ 0 ≤ … + ∑ y, ∑ x_1, q x_1 * q y * ‖x y‖ - …
  simp only [mul_sum, sum_mul] at h
  --> h : … ≤ ∑ x_1, ∑ i, q i * q x_1 * ‖x x_1‖ + ∑ x_1, ∑ i, q x_1 * q i * ‖x x_1‖
  linarith
def F (r : ℝ) := ∫ t in (0:ℝ)..0.041, exp (-r*t)
def K (x y : Space) := F ‖x-y‖
lemma kp (x : ι → Space) : PD fun i j => K (x i) (x j) := by
  intro q
  --> q : ι → ℝ  ⊢ 0 ≤ ∑ i, ∑ j, q i * q j * (fun i j => K (x i) (x j)) i j
  have h := intervalIntegral.integral_nonneg (μ:=volume) (show (0:ℝ)≤0.041 by norm_num) fun t ht => lap x t ht.1 q
  --> h : 0 ≤ ∫ (u : ℝ) in 0..41e-3, ∑ i, ∑ j, q i * q j * (fun i j => rexp (-‖x i - x j‖ * u)) i j
  simp only [← Fintype.sum_prod_type'] at h ⊢
  --> h : 0 ≤ ∫ (u : ℝ) in 0..41e-3, ∑ x_1, q x_1.1 * q x_1.2 * rexp (-‖x x_1.1 - x x_1.2‖ * u)
  --> ⊢ 0 ≤ ∑ x_1, q x_1.1 * q x_1.2 * K (x x_1.1) (x x_1.2)
  rw [intervalIntegral.integral_finset_sum (fun _ _ => Continuous.intervalIntegrable (by fun_prop) _ _)] at h
  --> h : 0 ≤ ∑ i, ∫ (x_1 : ℝ) in 0..41e-3, q i.1 * q i.2 * rexp (-‖x i.1 - x i.2‖ * x_1)
  simpa only [intervalIntegral.integral_const_mul, K, F] using h
end
lemma Fe (r : ℝ) (h : r≠0) : F r=(1-exp (-0.041*r))/r := by
  rw [F, intervalIntegral.integral_comp_mul_left exp (neg_ne_zero.2 h)]
  --> ⊢ (-r)⁻¹ • ∫ (x : ℝ) in -r * 0..-r * 41e-3, rexp x = (1 - rexp (-41e-3 * r)) / r
  simp [mul_comm r]; /-> ⊢ -(r⁻¹ * (rexp (-(41e-3 * r)) - 1)) = (1 - rexp (-(41e-3 * r))) / r -/ ring
lemma Fm {r s : ℝ} (h : r≤ s) : F s≤F r :=
  intervalIntegral.integral_mono_on (by norm_num) (Continuous.intervalIntegrable (by fun_prop) _ _) (Continuous.intervalIntegrable (by fun_prop) _ _) fun t ht => exp_le_exp.2 (by nlinarith [ht.1])
lemma K0 (x y) : 0≤K x y := intervalIntegral.integral_nonneg (by norm_num) fun _ _ => (exp_pos _).le
lemma Kd (x) : K x x=0.041 := by simp [K,F]
lemma Ks (x y) : K x y=K y x := by rw [K,K,norm_sub_rev]
lemma K1 (x y) : K x y≤0.041 := (Fm (norm_nonneg _)).trans (by simp [F])
lemma num (s r b : ℝ) (h : 0<r ∧ abs (-0.041*r)≤1) (l : r≤ s)
    (e : 1-b*r ≤ ∑ m ∈ range 10, (-0.041*r)^m/m.factorial - abs (-0.041*r)^10*(11/36288000)) : F s≤b := by
  apply (Fm l).trans
  --> ⊢ F r ≤ b
  rw [Fe r h.1.ne', div_le_iff₀ h.1]
  --> ⊢ 1 - rexp (-41e-3 * r) ≤ b * r
  have t := (abs_le.1 (Real.exp_bound h.2 (n:=10) (by norm_num))).1
  --> t : -(|-41e-3 * r| ^ 10 * (↑(Nat.succ 10) / (↑(Nat.factorial 10) * ↑10))) ≤ rexp (-41e-3 * r) - ∑ m ∈ range 10, (-41e-3 * r) ^ m / ↑m.factorial
  generalize -0.041*r=y at *
  --> y : ℝ;  h : 0 < r ∧ |y| ≤ 1
  --> e : 1 - b * r ≤ ∑ m ∈ range 10, y ^ m / ↑m.factorial - |y| ^ 10 * (11 / 36288000)
  --> t : -(|y| ^ 10 * (↑(Nat.succ 10) / (↑(Nat.factorial 10) * ↑10))) ≤ rexp y - ∑ m ∈ range 10, y ^ m / ↑m.factorial
  --> ⊢ 1 - rexp y ≤ b * r
  norm_num at t e
  --> t : ∑ m ∈ range 10, y ^ m / ↑m.factorial ≤ rexp y + |y| ^ 10 * (11 / 36288000)
  --> e : 1 ≤ ∑ m ∈ range 10, y ^ m / ↑m.factorial - |y| ^ 10 * (11 / 36288000) + b * r
  linarith
def R : Fin 5 → Space := ![!₂[-0.005,-0.093,-3.184],!₂[-0.005,0.108,-0.535],!₂[0.074,-0.074,2.57],!₂[-0.164,-1.862,3.509],!₂[-0.142,1.94,3.308]]
def Z : Fin 5 → ℝ := ![5,7,5,1,1]
def NN := 35*K (R 0) (R 1)+25*K (R 0) (R 2)+35*K (R 1) (R 2)+5*K (R 0) (R 3)+7*K (R 1) (R 3)+5*K (R 2) (R 3)+5*K (R 0) (R 4)+7*K (R 1) (R 4)+5*K (R 2) (R 4)+1*K (R 3) (R 4)
lemma nn : NN+153*0.041 ≤ 11.206527 := by
  have h01 : K (R 0) (R 1) ≤ 0.038846025 := by
    apply num _ 2.6566147 _ (by norm_num)
    · rw [EuclideanSpace.norm_eq]
      apply Real.le_sqrt_of_sq_le
      simp [R, Fin.sum_univ_three]
      norm_num
    · norm_num [sum_range_succ, Nat.factorial]
  have h02 : K (R 0) (R 2) ≤ 0.036522251 := by
    apply num _ 5.7545736 _ (by norm_num)
    · rw [EuclideanSpace.norm_eq]
      apply Real.le_sqrt_of_sq_le
      simp [R, Fin.sum_univ_three]
      norm_num
    · norm_num [sum_range_succ, Nat.factorial]
  have h03 : K (R 0) (R 3) ≤ 0.035693653 := by
    apply num _ 6.9246581 _ (by norm_num)
    · rw [EuclideanSpace.norm_eq]
      apply Real.le_sqrt_of_sq_le
      simp [R, Fin.sum_univ_three]
      norm_num
    · norm_num [sum_range_succ, Nat.factorial]
  have h04 : K (R 0) (R 4) ≤ 0.035777725 := by
    apply num _ 6.8042576 _ (by norm_num)
    · rw [EuclideanSpace.norm_eq]
      … (45 more lines like those above)
    · norm_num [sum_range_succ, Nat.factorial]
  unfold NN; linarith
abbrev X := Fin 18 → Space
def W (x : X) := (∑ i, ∑ a, Z a*K (x i) (R a)) - NN - ∑ i, ∑ j ∈ Iio i, K (x i) (x j)
lemma wb (x : X) : -11.206527≤W x ∧ W x≤2.4395 := by
  have e : ∑ i, ∑ j, K (x i) (x j) = 2*(∑ i, ∑ j ∈ Iio i, K (x i) (x j))+18*0.041 := by
    have a (i j) : K (x i) (x j) = (if j< i then K (x i) (x j) else 0)+(if i<j then K (x j) (x i) else 0)+(if i=j then 0.041 else 0) := by
      rcases lt_trichotomy i j with h|h|h
      --> h : i < j
      · simp [h,h.ne,h.not_gt,Ks (x i)]
      --> h : i = j
      · simp [h,Kd]
      --> h : j < i
      · simp [h,h.ne',h.not_gt]
    rw [sum_congr rfl fun i _ => sum_congr rfl fun j _ => a i j]
    --> ⊢ ∑ i, ∑ j, (((if j < i then K (x i) (x j) else 0) + if i < j then K (x j) (x i) else 0) + if i = j then 41e-3 else 0) = …
    simp only [sum_add_distrib]
    --> ⊢ (((∑ x_1, ∑ x_2, if x_2 < x_1 then K (x x_1) (x x_2) else 0) + ∑ x_1, ∑ x_2, if x_1 < x_2 then K (x x_2) (x x_1) else 0) + ∑ x, ∑ x_1, if x = x_1 then 41e-3 else 0) = …
    rw [sum_comm (f:=fun i j => if i<j then K (x j) (x i) else 0)]
    --> ⊢ ((… + ∑ y, ∑ x_1, if x_1 < y then K (x y) (x x_1) else 0) + …) = …
    simp only [sum_ite_eq, mem_univ, if_true]
    --> ⊢ (… + ∑ x_1, ∑ x_2, if x_2 < x_1 then K (x x_1) (x x_2) else 0) + ∑ x, 41e-3 = …
    simp [← sum_filter, filter_gt_eq_Iio, two_mul]
  unfold W
  --> ⊢ -11.206527 ≤ ∑ i, ∑ a, Z a * K (x i) (R a) - NN - ∑ i, ∑ j < i, K (x i) (x j) ∧ ∑ i, ∑ a, Z a * K (x i) (R a) - NN - ∑ i, ∑ j < i, K (x i) (x j) ≤ 2.4395
  constructor
  --> ⊢ -11.206527 ≤ ∑ i, ∑ a, Z a * K (x i) (R a) - NN - ∑ i, ∑ j < i, K (x i) (x j)
  · have a : 0≤∑ i, ∑ a, Z a*K (x i) (R a) := sum_nonneg fun i _ => sum_nonneg fun a _ => mul_nonneg (by fin_cases a <;> simp [Z]) (K0 _ _)
    have b := sum_le_sum (s:=univ) fun i _ => sum_le_sum (s:=univ) fun j _ => K1 (x i) (x j)
    --> b : ∑ i, ∑ i_1, K (x i) (x i_1) ≤ ∑ i, ∑ i, 41e-3
    norm_num at b
    --> b : ∑ i, ∑ i_1, K (x i) (x i_1) ≤ 3321 / 250
    linarith [nn]
  --> ⊢ ∑ i, ∑ a, Z a * K (x i) (R a) - NN - ∑ i, ∑ j < i, K (x i) (x j) ≤ 2.4395
  · have h := kp (Sum.elim x R) (Sum.elim (fun _ => -1) Z)
    --> h : 0 ≤ ∑ i, ∑ j, Sum.elim (fun x => -1) Z i * Sum.elim (fun x => -1) Z j * (fun i j => K (Sum.elim x R i) (Sum.elim x R j)) i j
    have n : ∑ a, ∑ b, Z a*Z b*K (R a) (R b)=2*NN+101*0.041 := by
      simp [Fin.sum_univ_five,Z,NN,Kd]
      linarith [Ks (R 0) (R 1),Ks (R 0) (R 2),Ks (R 1) (R 2),Ks (R 0) (R 3),Ks (R 1) (R 3),Ks (R 2) (R 3),Ks (R 0) (R 4),Ks (R 1) (R 4),Ks (R 2) (R 4),Ks (R 3) (R 4)]
    simp [Fintype.sum_sum_type,sum_add_distrib,fun a i => Ks (R a) (x i)] at h
    --> h : 0 ≤ -∑ x_1, ∑ x_2, Z x_1 * K (x x_2) (R x_1) + ∑ x_1, ∑ x_2, K (x x_1) (x x_2) + (-∑ x_1, ∑ x_2, Z x_2 * K (x x_1) (R x_2) + ∑ a₂, ∑ a₂_1, Z a₂ * Z a₂_1 * K (R a₂) (R a₂_1))
    have c := sum_comm (s:=univ) (t:=univ) (f:=fun i a => Z a*K (x i) (R a))
    --> c : ∑ x_1, ∑ y, Z y * K (x x_1) (R y) = ∑ y, ∑ x_1, Z y * K (x x_1) (R y)
    linarith
def A := screened (fun r => exp (-0.041*r)/r) 18 9 nuclei
def B := molecule 18 9 nuclei
lemma we : ∀ᵐ x : X, A.potential x-B.potential x=W x := by
  have a (i j : Fin 18) : ∀ᵐ x : X, j< i → x i≠x j := by
    by_cases h : j< i
    swap
    --> h : ¬j < i
    · simp [h]
    --> h : j < i
    let l : X →ₗ[ℝ] Space := LinearMap.proj (R:=ℝ) (φ:=fun _ : Fin 18 => Space) i-LinearMap.proj j
    have t := Measure.addHaar_submodule volume l.ker (by
      --> ⊢ l.ker ≠ ⊤
      intro e
      --> e : l.ker = ⊤  ⊢ False
      obtain ⟨v,hv⟩ := exists_ne (0:Space)
      --> v : Space;  hv : v ≠ 0
      have m : Pi.single i v ∈ l.ker := by rw [e]; /-> ⊢ Pi.single i v ∈ ⊤ -/ trivial
      simp [l,h.ne,hv] at m)
    --> t : volume ↑l.ker = 0
    filter_upwards [measure_eq_zero_iff_ae_notMem.1 t] with x hx _
    --> x : X;  hx : x ∉ ↑l.ker
    simpa [l,sub_eq_zero] using hx
  have b (i : Fin 18) (k) : ∀ᵐ x : X, x i≠R k := Measure.ae_eval_ne (fun _ : Fin 18 => (volume : Measure Space)) i _
  filter_upwards [ae_all_iff.2 fun i => ae_all_iff.2 (a i), ae_all_iff.2 fun i => ae_all_iff.2 (b i)] with x a b
  --> x : X;  a : ∀ (i i_1 : Fin 18), i_1 < i → x i ≠ x i_1;  b : ∀ (i : Fin 18) (i_1 : Fin 5), x i ≠ R i_1
  let v := fun r : ℝ => exp (-0.041*r)/r
  have k {y z : Space} (h : y≠z) : v ‖y-z‖=1/‖y-z‖-K y z := by
    rw [K,Fe _ (by simpa [sub_eq_zero] using h)]; simp only [v]; /-> ⊢ rexp (-41e-3 * ‖y - z‖) / ‖y - z‖ = 1 / ‖y - z‖ - (1 - rexp (-41e-3 * ‖y - z‖)) / ‖y - z‖ -/ ring
  have r (i j) (h : i≠j) : R i≠R j := by
    intro e
    --> e : R i = R j  ⊢ False
    have t := congrArg (fun y : Space => y 2) e
    --> t : (R i).ofLp 2 = (R j).ofLp 2
    fin_cases i <;> fin_cases j <;> first | exact h rfl | (simp [R] at t <;> norm_num at t)
  have n : nuclei=[(5,R 0),(7,R 1),(5,R 2),(1,R 3),(1,R 4)] := rfl
  rw [show A=screened v 18 9 nuclei from rfl]
  --> ⊢ (screened v 18 9 nuclei).potential x - B.potential x = W x
  clear_value v
  have p : screenedRepulsion v nuclei=nuclearRepulsion nuclei-NN := by
    simp [n,screenedRepulsion,nuclearRepulsion,NN,fun i j h => k (r i j h)]
    ring
  have q (i) : (nuclei.map fun n => n.1*v ‖x i-n.2‖).sum=(nuclei.map fun n => n.1/‖x i-n.2‖).sum-∑ a, Z a*K (x i) (R a) := by
    simp [n,Z,Fin.sum_univ_five,fun j => k (b i j)]; /-> ⊢ 5 * (‖x i - R 0‖⁻¹ - K (x i) (R 0)) + (7 * (‖x i - R 1‖⁻¹ - K (x i) (R 1)) + (5 * (‖x i - R 2‖⁻¹ - K (x i) (R 2)) + (‖x i - R 3‖⁻¹ - K (x i) (R 3) + (‖x i - R 4‖⁻¹ - K (x i) (R 4))))) = 5 / ‖x i - R 0‖ + (7 / ‖x i - R 1‖ + (5 / ‖x i - R 2‖ + (‖x i - R 3‖⁻¹ + ‖x i - R 4‖⁻¹))) - (5 * K (x i) (R 0) + 7 * K (x i) (R 1) + 5 * K (x i) (R 2) + K (x i) (R 3) + K (x i) (R 4)) -/ ring
  have s (i) := sum_congr (s₁:=Iio i) rfl fun j hj => k (a i j (mem_Iio.1 hj))
  --> s : ∀ (i : Fin 18), ∑ j < i, v ‖x i - x j‖ = ∑ j < i, (1 / ‖x i - x j‖ - K (x i) (x j))
  simp only [screened,B,molecule,coulomb,W,p,q,s,sum_sub_distrib]
  --> ⊢ nuclearRepulsion nuclei - NN + (∑ x_1, ∑ x_2 < x_1, 1 / ‖x x_1 - x x_2‖ - ∑ x_1, ∑ x_2 < x_1, K (x x_1) (x x_2) - (∑ x_1, (List.map (fun n => n.1 / ‖x x_1 - n.2‖) nuclei).sum - ∑ x_1, ∑ a, Z a * K (x x_1) (R a))) - (∑ x_1, ∑ j < x_1, 1 / ‖x x_1 - x j‖ - ∑ x_1, (List.map (fun n => n.1 / ‖x x_1 - n.2‖) nuclei).sum + nuclearRepulsion nuclei) = ∑ x_1, ∑ a, Z a * K (x x_1) (R a) - NN - ∑ i, ∑ j < i, K (x i) (x j)
  ring
lemma en (ψ) (h : B.IsState ψ) : -11.206527≤A.energy ψ-B.energy ψ ∧ A.energy ψ-B.energy ψ≤2.4395 := by
  have n := h.2.2.2
  --> n : ∫ (x : Fin 18 → Space), ψ x ^ 2 = 1
  have i : Integrable fun x => ψ x^2 := Integrable.of_integral_ne_zero (by rw [n]; /-> ⊢ 1 ≠ 0 -/ norm_num)
  have f : Measurable F := Antitone.measurable fun _ _ h => Fm h
  have m : Measurable W := by unfold W K; /-> ⊢ Measurable fun x => ∑ i, ∑ a, Z a * F ‖x i - R a‖ - NN - ∑ i, ∑ j < i, F ‖x i - x j‖ -/ fun_prop
  have w : Integrable fun x => W x*ψ x^2 := i.bdd_mul (c:=20) m.aestronglyMeasurable (.of_forall fun x => abs_le.2 ⟨by linarith [(wb x).1],by linarith [(wb x).2]⟩)
  have e : A.energy ψ=∫ x, (kinetic B.mass ψ x+B.potential x*ψ x^2)+W x*ψ x^2 := by
    apply integral_congr_ae
    --> ⊢ (fun a => kinetic A.mass ψ a + A.potential a * ψ a ^ 2) =ᵐ[volume] fun a => kinetic B.mass ψ a + B.potential a * ψ a ^ 2 + W a * ψ a ^ 2
    filter_upwards [we] with x hx
    --> x : Fin 18 → Space;  hx : A.potential x - B.potential x = W x
    --> ⊢ kinetic A.mass ψ x + A.potential x * ψ x ^ 2 = kinetic B.mass ψ x + B.potential x * ψ x ^ 2 + W x * ψ x ^ 2
    rw [← hx,show A.mass=B.mass from rfl]; /-> ⊢ kinetic B.mass ψ x + A.potential x * ψ x ^ 2 = … + (A.potential x - B.potential x) * ψ x ^ 2 -/ ring
  rw [e,Particles.energy]
  --> ⊢ -11.206527 ≤ (∫ (x : Fin 18 → Space), kinetic B.mass ψ x + B.potential x * ψ x ^ 2 + W x * ψ x ^ 2) - ∫ (x : Fin 18 → Space), kinetic B.mass ψ x + B.potential x * ψ x ^ 2 ∧ (∫ (x : Fin 18 → Space), kinetic B.mass ψ x + B.potential x * ψ x ^ 2 + W x * ψ x ^ 2) - ∫ (x : Fin 18 → Space), kinetic B.mass ψ x + B.potential x * ψ x ^ 2 ≤ 2.4395
  by_cases b : Integrable fun x => kinetic B.mass ψ x+B.potential x*ψ x^2
  --> b : Integrable (fun x => kinetic B.mass ψ x + B.potential x * ψ x ^ 2) volume
  · rw [integral_add b w]
    --> ⊢ -11.206527 ≤ ((∫ (a : Fin 18 → Space), kinetic B.mass ψ a + B.potential a * ψ a ^ 2) + ∫ (a : Fin 18 → Space), W a * ψ a ^ 2) - … ∧ ((∫ (a : Fin 18 → Space), kinetic B.mass ψ a + B.potential a * ψ a ^ 2) + ∫ (a : Fin 18 → Space), W a * ψ a ^ 2) - … ≤ 2.4395
    have l := integral_mono (i.const_mul _) w fun x => mul_le_mul_of_nonneg_right (wb x).1 (sq_nonneg (ψ x))
    --> l : ∫ (x : Fin 18 → Space), -11.206527 * ψ x ^ 2 ≤ ∫ (x : Fin 18 → Space), W x * ψ x ^ 2
    have u := integral_mono w (i.const_mul _) fun x => mul_le_mul_of_nonneg_right (wb x).2 (sq_nonneg (ψ x))
    --> u : ∫ (x : X), W x * ψ x ^ 2 ≤ ∫ (x : X), 2.4395 * ψ x ^ 2
    rw [integral_const_mul,n] at l u
    --> l : -11.206527 * 1 ≤ ∫ (x : Fin 18 → Space), W x * ψ x ^ 2;  u : ∫ (x : X), W x * ψ x ^ 2 ≤ 2.4395 * 1
    constructor <;> linarith
  --> b : ¬Integrable (fun x => kinetic B.mass ψ x + B.potential x * ψ x ^ 2) volume
  · rw [integral_undef b,integral_undef fun c => b ((integrable_add_iff_integrable_left' w).1 c)]
    --> ⊢ -11.206527 ≤ 0 - 0 ∧ 0 - 0 ≤ 2.4395
    norm_num
lemma cmpInf {T : Type} (s : Set T) (n : s.Nonempty) (f g : T → ℝ) (c : ℝ) (h : ∀ x ∈ s, f x-g x≤c) (b : BddBelow (f '' s)) : BddBelow (g '' s) ∧ sInf (f '' s)-c≤ sInf (g '' s) := by
  have t : ∀ y ∈ g '' s, sInf (f '' s)-c≤y := by
    rintro _ ⟨x,hx,rfl⟩
    --> x : T;  hx : x ∈ s  ⊢ sInf (f '' s) - c ≤ g x
    linarith [h x hx,csInf_le b ⟨x,hx,rfl⟩]
  exact ⟨⟨_,t⟩,le_csInf (n.image _) t⟩
lemma fin : -11.206527≤quantity ∧ quantity≤2.4395 := by
  let s := {ψ | B.IsState ψ}
  rw [show quantity=sInf (A.energy '' s)-sInf (B.energy '' s) from rfl]
  --> ⊢ -11.206527 ≤ sInf (A.energy '' s) - sInf (B.energy '' s) ∧ sInf (A.energy '' s) - sInf (B.energy '' s) ≤ 2.4395
  rcases s.eq_empty_or_nonempty with n|n
  --> n : s = ∅
  · rw [n]; /-> ⊢ -11.206527 ≤ sInf (A.energy '' ∅) - sInf (B.energy '' ∅) ∧ sInf (A.energy '' ∅) - sInf (B.energy '' ∅) ≤ 2.4395 -/ norm_num
  --> n : s.Nonempty
  have a := cmpInf s n A.energy B.energy 2.4395 fun x h => (en x h).2
  --> a : BddBelow (A.energy '' s) → BddBelow (B.energy '' s) ∧ sInf (A.energy '' s) - 2.4395 ≤ sInf (B.energy '' s)
  have b := cmpInf s n B.energy A.energy 11.206527 fun x h => by linarith [(en x h).1]
  --> b : BddBelow (B.energy '' s) → BddBelow (A.energy '' s) ∧ sInf (B.energy '' s) - 11.206527 ≤ sInf (A.energy '' s)
  by_cases h : BddBelow (A.energy '' s)
  --> h : BddBelow (A.energy '' s)
  · constructor <;> linarith [(a h).2,(b (a h).1).2]
  --> h : ¬BddBelow (A.energy '' s)
  · rw [Real.sInf_of_not_bddBelow h,Real.sInf_of_not_bddBelow fun c => h (b c).1]; /-> ⊢ -11.206527 ≤ 0 - 0 ∧ 0 - 0 ≤ 2.4395 -/ norm_num
end
theorem main : Facts → Claim (-11.206527) ∧ ¬Claim (2.43950001) :=
  fun _ => ⟨fin.1, fun h => by unfold Claim at h; /-> h : 2.43950001 ≤ quantity  ⊢ False -/ linarith [fin.2]⟩
```
